# Energy of a chain of 5 units of nylon 6 (C₃₀H₅₇N₅O₅): bounds proved in Lean

## Problem

I want rigorous lower and upper bounds on the ground-state energy of a chain of 5 units of nylon 6 (C₃₀H₅₇N₅O₅), in hartree. It has 312 electrons, whose total spin is free. The Hamiltonian is the nonrelativistic Coulomb one, with fixed point nuclei, and the energy includes their repulsion. The Lean file below gives their positions in bohr.

## Result

The exact value is between -2626.0 and -1773.1. The bounds differ by 32% of the size of the lower one.

## The claim in Lean 4

```lean
import Mathlib

open MeasureTheory

abbrev Space := EuclideanSpace ℝ (Fin 3)

/-- `N` quantum particles: their masses, their potential energy, and a condition on their wave function. -/
structure Particles (N : ℕ) where
  mass : Fin N → ℝ
  potential : (Fin N → Space) → ℝ
  Allowed : ((Fin N → Space) → ℝ) → Prop

def Particles.IsState {N : ℕ} (S : Particles N) (ψ : (Fin N → Space) → ℝ) : Prop :=
  ContDiff ℝ (⊤ : ℕ∞) ψ ∧ HasCompactSupport ψ ∧ S.Allowed ψ ∧ ∫ x, ψ x ^ 2 = 1

noncomputable def kinetic {N : ℕ} (mass : Fin N → ℝ) (ψ : (Fin N → Space) → ℝ)
    (x : Fin N → Space) : ℝ :=
  ∑ i, ∑ k, fderiv ℝ ψ x (Pi.single i (EuclideanSpace.single k 1)) ^ 2 / (2 * mass i)

noncomputable def Particles.energy {N : ℕ} (S : Particles N) (ψ : (Fin N → Space) → ℝ) : ℝ :=
  ∫ x, (kinetic S.mass ψ x + S.potential x * ψ x ^ 2)

noncomputable def Particles.groundEnergy {N : ℕ} (S : Particles N) : ℝ :=
  sInf (S.energy '' {ψ | S.IsState ψ})

/-- The Pauli principle for electrons, of which the first `up` have spin up and the rest spin down. -/
def Pauli {N : ℕ} (up : ℕ) (ψ : (Fin N → Space) → ℝ) : Prop :=
  ∀ i j : Fin N, i ≠ j → (i.val < up ↔ j.val < up) → ∀ x, ψ (x ∘ Equiv.swap i j) = -ψ x

/-- The Coulomb energy of electrons at `x`, among nuclei given as (charge, position). -/
noncomputable def coulomb {N : ℕ} (nuclei : List (ℝ × Space)) (x : Fin N → Space) : ℝ :=
  ∑ i, ((∑ j ∈ Finset.Iio i, 1 / ‖x i - x j‖) - (nuclei.map fun n => n.1 / ‖x i - n.2‖).sum)

/-- The Coulomb repulsion of the nuclei, with each pair counted once. -/
noncomputable def nuclearRepulsion : List (ℝ × Space) → ℝ
  | [] => 0
  | n :: rest => (rest.map fun m => n.1 * m.1 / ‖n.2 - m.2‖).sum + nuclearRepulsion rest

/-- `N` electrons, `up` of them with spin up, among fixed nuclei. -/
noncomputable def molecule (N up : ℕ) (nuclei : List (ℝ × Space)) : Particles N where
  mass _ := 1
  potential x := coulomb nuclei x + nuclearRepulsion nuclei
  Allowed := Pauli up

/-- The same particles, with a further condition on their wave function. -/
def Particles.restrict {N : ℕ} (S : Particles N) (P : ((Fin N → Space) → ℝ) → Prop) : Particles N :=
  { S with Allowed := fun ψ => S.Allowed ψ ∧ P ψ }

/-- The same particles, with `V` added to their potential energy. -/
def Particles.perturb {N : ℕ} (S : Particles N) (V : (Fin N → Space) → ℝ) : Particles N :=
  { S with potential := fun x => S.potential x + V x }

/-- The energy levels, by the min-max principle. They are counted from 0, with multiplicity. -/
noncomputable def Particles.level {N : ℕ} (S : Particles N) (k : ℕ) : ℝ :=
  sInf {E | ∃ ψ : Fin (k + 1) → (Fin N → Space) → ℝ, ∀ c : Fin (k + 1) → ℝ, ∑ a, c a ^ 2 = 1 →
    S.IsState (∑ a, c a • ψ a) ∧ S.energy (∑ a, c a • ψ a) ≤ E}

noncomputable def mean {N : ℕ} (f ψ : (Fin N → Space) → ℝ) : ℝ :=
  ∫ x, f x * ψ x ^ 2

/-- The value of `A` in the ground state, or its least value if there are several: the lower limit of
`A ψ` as the energy of `ψ` tends to the lowest. -/
noncomputable def Particles.groundValue {N : ℕ} (S : Particles N) (A : ((Fin N → Space) → ℝ) → ℝ) : ℝ :=
  sSup {a | ∃ ε > 0, ∀ ψ, S.IsState ψ → S.energy ψ ≤ S.groundEnergy + ε → a ≤ A ψ}

noncomputable def nuclei : List (ℝ × Space) :=
  [(7, !₂[-0.998, 6.65, -30.073]), (6, !₂[-0.517, 5.96, -27.448]), (6, !₂[-0.467, 3.087, -27.163]),
   (6, !₂[0.263, 2.207, -24.502]), (6, !₂[-1.64, 2.994, -22.465]), (6, !₂[-0.995, 1.878, -19.878]),
   (6, !₂[-1.627, -0.913, -19.646]), (8, !₂[-2.8, -2.106, -21.246]), (7, !₂[-0.789, -1.95, -17.399]),
   (6, !₂[-0.997, -4.645, -16.952]), (6, !₂[-0.873, -5.315, -14.146]), (6, !₂[1.728, -4.807, -12.981]),
   (6, !₂[1.998, -5.839, -10.291]), (6, !₂[0.226, -4.578, -8.39]), (6, !₂[0.711, -5.466, -5.705]),
   (8, !₂[2.344, -7.005, -5.134]), (7, !₂[-0.885, -4.35, -3.974]), (6, !₂[-0.729, -4.897, -1.296]),
   (6, !₂[1.376, -3.387, -0.019]), (6, !₂[1.413, -3.862, 2.831]), (6, !₂[3.681, -2.674, 4.188]),
   … (24 more lines like those above)
   (1, !₂[-3.981, -3.735, 23.877]), (1, !₂[1.467, -2.102, 25.032]), (1, !₂[-1.31, -0.646, 26.225]),
   (1, !₂[0.584, -3.532, 29.46])]

noncomputable def quantity : ℝ :=
  (molecule 312 156 nuclei).groundEnergy

def Claim (bound : ℝ) : Prop :=
  bound ≤ quantity
```

## Numerical facts

These assertions were checked in ball arithmetic. The proof assumes them, as the proposition `Facts` about exact real numbers, with their definitions in the namespace `Numerics`. A body of `...` stands for an array in the certificate.

```python
# Left out here: 62 repetitive lines, which define qm_gauss_derivative, qm_gauss_coefficient, qm_boys_down, qm_hermite_coulomb, qm_expansion, qm_product, qm_overlap, qm_slopes, qm_triple.

def ZZ(a: Nat) -> Real:
    return real(7) if a == 0 else real(6) if a == 1 else real(6) if a == 2 else real(6) if a == 3 else real(6) if a == 4 else real(6) if a == 5 else real(6) if a == 6 else real(8) if a == 7 else real(7) if a == 8 else real(6) if a == 9 else real(6) if a == 10 else real(6) if a == 11 else real(6) if a == 12 else real(6) if a == 13 else real(6) if a == 14 else real(8) if a == 15 else real(7) if a == 16 else real(6) if a == 17 else real(6) if a == 18 else real(6) if a == 19 else real(6) if a == 20 else real(6) if a == 21 else real(6) if a == 22 else real(8) if a == 23 else real(7) if a == 24 else real(6) if a == 25 else real(6) if a == 26 else real(6) if a == 27 else real(6) if a == 28 else real(6) if a == 29 else real(6) if a == 30 else real(8) if a == 31 else real(7) if a == 32 else real(6) if a == 33 else real(6) if a == 34 else real(6) if a == 35 else real(6) if a == 36 else real(6) if a == 37 else real(6) if a == 38 else real(8) if a == 39 else real(1) if a == 40 else real(1) if a == 41 else real(1) if a == 42 else real(1) if a == 43 else real(1) if a == 44 else real(1) if a == 45 else real(1) if a == 46 else real(1) if a == 47 else real(1) if a == 48 else real(1) if a == 49 else real(1) if a == 50 else real(1) if a == 51 else real(1) if a == 52 else real(1) if a == 53 else real(1) if a == 54 else real(1) if a == 55 else real(1) if a == 56 else real(1) if a == 57 else real(1) if a == 58 else real(1) if a == 59 else real(1) if a == 60 else real(1) if a == 61 else real(1) if a == 62 else real(1) if a == 63 else real(1) if a == 64 else real(1) if a == 65 else real(1) if a == 66 else real(1) if a == 67 else real(1) if a == 68 else real(1) if a == 69 else real(1) if a == 70 else real(1) if a == 71 else real(1) if a == 72 else real(1) if a == 73 else real(1) if a == 74 else real(1) if a == 75 else real(1) if a == 76 else real(1) if a == 77 else real(1) if a == 78 else real(1) if a == 79 else real(1) if a == 80 else real(1) if a == 81 else real(1) if a == 82 else real(1) if a == 83 else real(1) if a == 84 else real(1) if a == 85 else real(1) if a == 86 else real(1) if a == 87 else real(1) if a == 88 else real(1) if a == 89 else real(1) if a == 90 else real(1) if a == 91 else real(1) if a == 92 else real(1) if a == 93 else real(1) if a == 94 else real(1) if a == 95 else real(1) if a == 96 else 0
# Left out here: 2 repetitive lines, which define XX.

NR = sum(ZZ(a)*ZZ(b)/sqrt(sum((XX(a,k)-XX(b,k))**2 for k in range(3))) for a in range(97) for b in range(a))

def ex(p: Nat) -> Real: ...
def ce(p: Nat, k: Nat) -> Real: ...
def CO(i: Nat, p: Nat) -> Real: ...
assert all(0<ex(p) for p in range(281))
@table(281,281)
def SS(p: Nat, q: Nat) -> Real:
    return prod(qm_overlap(ex(p),ce(p,k),0,ex(q),ce(q,k),0) for k in range(3))
@table(156,281)
def SC(i: Nat, p: Nat) -> Real:
    return sum(SS(p,q)*CO(i,q) for q in range(281))
@table(156,156)
def GW(i: Nat, j: Nat) -> Real:
    return sum(CO(j,p)*SC(i,p) for p in range(281))-sum(GW(k,j)*GW(k,i)/GW(k,k) for k in range(i))
@table(156,281)
def GU(i: Nat, p: Nat) -> Real:
    return (CO(i,p)-sum(GW(k,i)/sqrt(GW(k,k))*GU(k,p) for k in range(i)))/sqrt(GW(i,i))
assert all(0<GW(i,i) for i in range(156))
@table(281,281)
def DM(p: Nat, q: Nat) -> Real:
    return sum(GU(i,p)*GU(i,q) for i in range(156))
@table(281,281)
def KK(p: Nat, q: Nat) -> Real:
    return prod(qm_product(ex(p),ce(p,k),0,ex(q),ce(q,k),0,0) for k in range(3))/(ex(p)+ex(q))
@table(281,281,3)
def PC(p: Nat, q: Nat, k: Nat) -> Real:
    return (ex(p)*ce(p,k)+ex(q)*ce(q,k))/(ex(p)+ex(q))
def HH(p: Nat, q: Nat) -> Real:
    return sum(prod(qm_slopes(ex(p),ce(p,j),0,ex(q),ce(q,j),0) if j==k else qm_overlap(ex(p),ce(p,j),0,ex(q),ce(q,j),0) for j in range(3)) for k in range(3))/2-sum(ZZ(a)*(2*pi*KK(p,q)*boys(0,(ex(p)+ex(q))*sum((PC(p,q,k)-XX(a,k))**2 for k in range(3)))) for a in range(97))
def GG(p: Nat, q: Nat, r: Nat, s: Nat) -> Real:
    a = ex(p)+ex(q)
    b = ex(r)+ex(s)
    return sqrt(pi/(a+b))*boys(0,a*b/(a+b)*sum((PC(p,q,k)-PC(r,s,k))**2 for k in range(3)))
assert all(0.2<ex(p) for p in range(281))
def TT(p: Nat, q: Nat, r: Nat, s: Nat, w: Real) -> Real:
    return 2*abs(w) if abs(w)*10000000000<1 else w*GG(p,q,r,s)
def EU(u: Nat) -> Real:
    return NR+sum((DM(p,q)+DM(p,q))*HH(p,q) for p in range(281) for q in range(281))+sum(4*pi**2*sum(TT(p,q,r,s,(2*DM(p,q)*DM(r,s)-DM(p,s)*DM(q,r))*KK(p,q)*KK(r,s)) for r in range(281) for s in range(281)) for p in range(281) for q in range(281))/2

@table(281,281)
def SK(p: Nat, q: Nat) -> Nat:
    return 0 if abs(KK(p,q))<0.000000000000000000000001 else 1
EV = NR+sum((DM(p,q)+DM(p,q))*HH(p,q) for p in range(281) for q in range(281))+sum(4*pi**2*(281*(281*0.000000000001) if SK(p,q)==0 else sum(0.000000000001 if SK(r,s)==0 else TT(p,q,r,s,(2*DM(p,q)*DM(r,s)-DM(p,s)*DM(q,r))*KK(p,q)*KK(r,s)) for r in range(281) for s in range(281))) for p in range(281) for q in range(281))/2

def ty(i: Nat) -> Nat: ...
def aa(i: Nat) -> Real: ...
def cc(i: Nat) -> Real: ...
def vv(i: Nat) -> Real: ...
def ww() -> Real: ...
def ee() -> Real: ...
def FF(i: Nat, d: Nat) -> Real: ...
def PP(i: Nat, k: Nat) -> Nat: ...
def mu(i: Nat) -> Real:
    return 1/sqrt(ww()+vv(ty(i)))
def ga(i: Nat, r: Real) -> Real:
    return exp(-(2*aa(ty(i))*r**2))
def rad(d: Nat) -> Real:
    return sqrt(d)/64
def sof(m: Real, r: Real) -> Real:
    return 2*m/sqrt(pi)*boys(0,m**2*r**2)
def ze(i: Nat) -> Real:
    return ZZ(i)/cc(ty(i))
def lev(i: Nat) -> Real:
    return ze(i)**2/8 if i<40 else ze(i)**2/2
def wt(i: Nat) -> Real:
    return 3*ze(i)**5/(8*pi) if i<40 else 0
def env(m: Nat, i: Nat, d: Nat) -> Real:
    return FF(ty(i),min(d,262144)) if m==0 else cc(ty(i))*ga(i,rad(d))
def cell(i: Nat, d: Nat, l: Real, h: Real) -> Real:
    return ZZ(i)*(2*aa(ty(i))*h if d==0 else (1-ga(i,h))/l)-ZZ(i)*sof(mu(i),h)+cc(ty(i))*(ga(i,l)*(lev(i)+3*aa(ty(i)))-ga(i,h)*(2*aa(ty(i))**2*l**2))
def gap(p: Nat, x: Nat, w: Nat) -> Nat:
    return (x-(p+1))+(p-(x+w))
def bx(m: Nat, w: Nat, x: Nat, y: Nat, z: Nat) -> Real:
    return sum(env(m,i,(gap(PP(i,0),x,w)**2+gap(PP(i,1),y,w)**2+gap(PP(i,2),z,w)**2)//64) for i in range(97))
def tree(m: Nat, e: Real, k: Nat, x: Nat, y: Nat, z: Nat) -> Nat:
    return 0 if bx(m,2**k,x,y,z)<e else 1 if k==0 else sum(tree(m,e,k-1,x+a*2**(k-1),y+b*2**(k-1),z+c*2**(k-1)) for a in range(2) for b in range(2) for c in range(2))
assert 0<ww()
assert all(0<aa(ty(i)) and 0<cc(ty(i)) and 0<vv(ty(i)) and 0<ZZ(i) for i in range(97))
assert all(PP(i,k)<65535 and PP(i,k)<=512*XX(i,k)+32768 and 512*XX(i,k)+32768<=real(PP(i,k))+1 for i in range(97) for k in range(3))
assert all(env(0,i,d+1)<=env(0,i,d) and cell(i,d,rad(d),rad(d+1))<=env(0,i,d) for i in range(97) for d in range(262144))
assert all(ZZ(i)*((1-8*sof(mu(i),8))/8)+cc(ty(i))*(ga(i,8)*(lev(i)+3*aa(ty(i))))<=FF(ty(i),262144) for i in range(97))
assert tree(0,ee(),16,0,0,0)==0
assert tree(1,1,16,0,0,0)==0
def nb(a: Real, z: Real, t: Real) -> Real:
    return exp(2*a*t**2)*(pi/(z+2*a*t)**3)
E1 = 156*(-ee())-sum(cc(ty(i))*wt(i)*nb(aa(ty(i)),ze(i),1.5/ze(i)) for i in range(97))
E0 = NR-312*(1/sqrt(2*pi*ww()))-sum(ZZ(a)*sof(1/sqrt(vv(ty(a))+vv(ty(b))),sqrt(sum((XX(a,k)-XX(b,k))**2 for k in range(3))))*ZZ(b) for a in range(97) for b in range(97))/2

assert show(EV) < -1773.1
assert -2626.0 <= show(E0+2*E1)
assert all(abs(DM(p,q))<=100000 and abs(KK(p,q))<=3 for p in range(281) for q in range(281))
```

The certificate's arrays, by value or by size: ty: 97; aa: 6; cc: 6; vv = [0.6353003124695733, 0.3522929173432757, 1.0746629127449698, 0.551428485221733, 0.62402055350488, 0.4141036282208343]; ww = 0.2124393232776429; ee = 1.1998444588785027; FF: 6 × 262145; PP: 97 × 3; ex: 281; ce: 281 × 3; CO: 156 × 281.

The calls to `show` printed:

```text
[-1773.191713690712068191688 +/- 1.11e-22]
[-2625.944853897329475452295 +/- 2.19e-22]
```

## Proof

Comments that start with `-->` or `/->` are Lean's own output: what is new in the first goal and its hypotheses before the next tactic, apart from very long entries. In them, … is a subterm that hasn't changed since that goal or hypothesis was last shown.

```lean
-- Left out here: 1281 repetitive declarations (Config, unit, unitOf, …, RR).
section
open QM Numerics
set_option maxRecDepth 20000 in
theorem nuc : nuclei = nucleiOf 97 ZZ XX := rfl
theorem nrep : nuclearRepulsion nuclei = NR := by rw [nuc,nuclearRepulsion_nucleiOf]; /-> ⊢ ∑ a ∈ Finset.range 97, ∑ b ∈ Finset.range a, ZZ a * ZZ b / √(∑ k ∈ Finset.range 3, (XX a k - XX b k) ^ 2) = NR -/ rfl
end

-- Module Up
def Up.Facts : Prop :=
  (∀ «p» : ℕ, «p» < (281 : ℕ) → ((0 : ℝ) < (Numerics.«ex» «p»))) ∧
  (∀ «i» : ℕ, «i» < (156 : ℕ) → ((0 : ℝ) < (Numerics.«GW» «i» «i»))) ∧
  (∀ «p» : ℕ, «p» < (281 : ℕ) → ((0.2 : ℝ) < (Numerics.«ex» «p»))) ∧
  True
section
section
open QM Numerics Finset Real
noncomputable def bs (p:ℕ) := gto (ex p) (.toLp 2 fun k => ce p k) (fun _=>0)
lemma boy1 (x:ℝ) (h:0≤x) : |boys 0 x|≤1 := by
  have := intervalIntegral.norm_integral_le_of_norm_le_const (a:=0) (b:=1) (C:=1) (f:=fun t:ℝ=>rexp (-x*t^2)) (by intro t _; simp; positivity)
  simpa [boys] using this
theorem upper (h:Up.Facts) : quantity ≤ EU 0 := by
  obtain ⟨h1,h2,h3,-⟩ := h
  --> h1 : ∀ p < 281, 0 < ex p;  h2 : ∀ i < 156, 0 < GW i i;  h3 : ∀ p < 281, 0.2 < ex p
  have hp {p q} (a:p<281) (b:q<281) : 0<ex p+ex q := add_pos (h1 p a) (h1 q b)
  have hb : ∀p<281,Trial (bs p) := fun p h=>by have := h1 p h; unfold bs; /-> p : ℕ;  h : p < 281;  this : 0 < ex p  ⊢ Trial (gto (ex p) (WithLp.toLp 2 fun k => ce p ↑k) fun x => 0) -/ fun_prop (disch:=assumption)
  have o : Orbitals 156 (combine 281 bs GU) := orbitals_of_gramSchmidt hb SS CO GW
    (fun p a q b=>by unfold bs; /-> p : ℕ;  a : p < 281;  q : ℕ;  b : q < 281  ⊢ ∫ (y : Space), gto (ex p) (WithLp.toLp 2 fun k => ce p ↑k) (fun x => 0) y * gto (ex q) (WithLp.toLp 2 fun k => ce q ↑k) (fun x => 0) y = SS p q -/ rw [gto_overlap (hp a b),SS,prod_range])
    (fun j _ i _=>by rw [GW]; /-> j : ℕ;  x✝¹ : j < 156;  i : ℕ;  x✝ : i ≤ j  ⊢ ∑ p ∈ range 281, CO j p * SC i p - ∑ k ∈ range i, GW k j * GW k i / GW k k = ∑ p ∈ range 281, CO j p * ∑ q ∈ range 281, SS p q * CO i q - ∑ k ∈ range i, GW k j * GW k i / GW k k -/ try simp only [SC,sum_attach (range i) (fun k=>GW k j*GW k i/GW k k)])
    (fun i p=>by rw [GU]; try simp only [sum_attach (range i) (fun k=>GW k i/√(GW k k)*GU k p)]) h2
  obtain ⟨t,pa,n⟩ := occupy_spec (N:=312) o o rfl
  --> t : Trial (occupy 312 156 (combine 281 bs GU) (combine 281 bs GU))
  --> pa : Pauli 156 (occupy 312 156 (combine 281 bs GU) (combine 281 bs GU))
  --> n : ∫ (x : Config 312), occupy 312 156 (combine 281 bs GU) (combine 281 bs GU) x ^ 2 = 1
  refine (regular_molecule 312 156 nuclei).groundEnergy_le (Smoothable.admits (smoothable_pauli _) t pa) (by rw [n];norm_num) ?_
  --> ⊢ (molecule 312 156 nuclei).energy (occupy 312 156 (combine 281 bs GU) (combine 281 bs GU)) ≤ EU 0 * ∫ (x : Config 312), occupy 312 156 (combine 281 bs GU) (combine 281 bs GU) x ^ 2
  rw [n,mul_one,←form_self,(elements_molecule 312 156 nuclei).density hb (P:=DM) (Q:=DM) o o rfl (fun _ _=>rfl) (fun _ _=>rfl),nrep,EU]
  refine add_le_add (add_le_add le_rfl (le_of_eq ?_)) (div_le_div_of_nonneg_right ?_ (by norm_num))
  --> ⊢ ∑ p ∈ range 281, ∑ q ∈ range 281, (DM p q + DM p q) * form₁ (fun y => -(List.map (fun n => n.1 / ‖y - n.2‖) nuclei).sum) (bs p) (bs q) = ∑ p ∈ range 281, ∑ q ∈ range 281, (DM p q + DM p q) * HH p q
  · refine sum_congr rfl fun p a=>sum_congr rfl fun q b=>congrArg _ ?_
    --> p : ℕ;  a : p ∈ range 281;  q : ℕ;  b : q ∈ range 281
    --> ⊢ form₁ (fun y => -(List.map (fun n => n.1 / ‖y - n.2‖) nuclei).sum) (bs p) (bs q) = HH p q
    rw [mem_range] at a b
    --> a : p < 281;  b : q < 281
    have := hb p a
    --> this : Trial (bs p)
    have := hb q b
    --> this : Trial (bs q)
    have e (c:ℕ) : ∫x,ZZ c*(1/‖x-RR c‖*(bs p x*bs q x)) = ZZ c*(2*π*KK p q*boys 0 ((ex p+ex q)*∑k∈range 3,(PC p q k-XX c k)^2)) := by
      unfold bs
      --> ⊢ ∫ (x : Space), ZZ c * (1 / ‖x - RR c‖ * (gto (ex p) (WithLp.toLp 2 fun k => ce p ↑k) (fun x => 0) x * gto (ex q) (WithLp.toLp 2 fun k => ce q ↑k) (fun x => 0) x)) = …
      rw [integral_const_mul,gto_coulomb (hp a b)]
      --> ⊢ ZZ c * (2 * π / (ex p + ex q) * hermiteSum (ex p) (WithLp.toLp 2 fun k => ce p ↑k) (fun x => 0) (ex q) (WithLp.toLp 2 fun k => ce q ↑k) (fun x => 0) fun t => hermiteCoulomb 0 (ex p + ex q) t (productCentre (ex p) (WithLp.toLp 2 fun k => ce p ↑k) (ex q) (WithLp.toLp 2 fun k => ce q ↑k) - RR c)) = …
      congr 1
      --> ⊢ … = 2 * π * KK p q * …
      simp [hermiteSum,hermiteCoulomb_zero,productCentre,KK,PC,RR,sum_range_succ,prod_range_succ]
      ring
    have e2 (x:Space) (w:ℝ) : -(nuclei.map fun n=>n.1/‖x-n.2‖).sum*w = -∑c∈range 97,ZZ c*(1/‖x-RR c‖*w) := by
      rw [nuc,sum_nucleiOf,neg_mul,sum_mul]; /-> ⊢ -∑ i ∈ range 97, (ZZ i, !₂[XX i 0, XX i 1, XX i 2]).1 / ‖x - (ZZ i, !₂[XX i 0, XX i 1, XX i 2]).2‖ * w = … -/ simp only [RR,div_eq_mul_inv,one_mul,mul_assoc]
    simp only [form₁,e2,←sub_eq_add_neg]
    --> ⊢ ∫ (x : Space), ∑ k, pd (unit k) (bs p) x * pd (unit k) (bs q) x / 2 - ∑ c ∈ range 97, ZZ c * (1 / ‖x - RR c‖ * (bs p x * bs q x)) = HH p q
    simp (disch:=fun_prop) only [integral_sub,integral_finsetSum,integral_div]
    --> ⊢ ∑ x, (∫ (a : Space), pd (unit x) (bs p) a * pd (unit x) (bs q) a) / 2 - ∑ i ∈ range 97, ∫ (a : Space), ZZ i * (1 / ‖a - RR i‖ * (bs p a * bs q a)) = HH p q
    simp only [e,HH]
    --> ⊢ … - ∑ x ∈ range 97, ZZ x * (2 * π * KK p q * boys 0 ((ex p + ex q) * ∑ k ∈ range 3, (PC p q k - XX x k) ^ 2)) = (∑ k ∈ range 3, ∏ j ∈ range 3, if j = k then qm_slopes (ex p) (ce p j) 0 (ex q) (ce q j) 0 else qm_overlap (ex p) (ce p j) 0 (ex q) (ce q j) 0) / 2 - ∑ a ∈ range 97, ZZ a * (2 * π * KK p q * boys 0 ((ex p + ex q) * ∑ k ∈ range 3, (PC p q k - XX a k) ^ 2))
    refine congrArg (fun t:ℝ=>t-_) ?_
    --> ⊢ ∑ x, (∫ (a : Space), pd (unit x) (bs p) a * pd (unit x) (bs q) a) / 2 = (∑ k ∈ range 3, ∏ j ∈ range 3, if j = k then qm_slopes (ex p) (ce p j) 0 (ex q) (ce q j) 0 else qm_overlap (ex p) (ce p j) 0 (ex q) (ce q j) 0) / 2
    simp only [bs,gto_slopes (hp a b),sum_range,prod_range,sum_div,Fin.val_inj]
  --> ⊢ ∑ p ∈ range 281, ∑ q ∈ range 281, ∑ r ∈ range 281, ∑ s ∈ range 281, ((DM p q + DM p q) * (DM r s + DM r s) - DM p s * DM q r - DM p s * DM q r) * ∫ (y : Space) (z : Space), (bs p * bs q) y * (bs r * bs s) z / ‖y - z‖ ≤ ∑ p ∈ range 281, ∑ q ∈ range 281, 4 * π ^ 2 * ∑ r ∈ range 281, ∑ s ∈ range 281, TT p q r s ((2 * DM p q * DM r s - DM p s * DM q r) * KK p q * KK r s)
  · refine sum_le_sum fun p a=>sum_le_sum fun q b=>?_
    --> p : ℕ;  a : p ∈ range 281;  q : ℕ;  b : q ∈ range 281
    --> ⊢ ∑ r ∈ range 281, ∑ s ∈ range 281, ((DM p q + DM p q) * (DM r s + DM r s) - DM p s * DM q r - DM p s * DM q r) * ∫ (y : Space) (z : Space), (bs p * bs q) y * (bs r * bs s) z / ‖y - z‖ ≤ 4 * π ^ 2 * ∑ r ∈ range 281, ∑ s ∈ range 281, TT p q r s ((2 * DM p q * DM r s - DM p s * DM q r) * KK p q * KK r s)
    simp only [mul_sum]
    --> ⊢ … ≤ ∑ x ∈ range 281, ∑ i ∈ range 281, 4 * π ^ 2 * TT p q x i ((2 * DM p q * DM x i - DM p i * DM q x) * KK p q * KK x i)
    refine sum_le_sum fun r c=>sum_le_sum fun s d=>?_
    --> r : ℕ;  c : r ∈ range 281;  s : ℕ;  d : s ∈ range 281
    --> ⊢ … ≤ 4 * π ^ 2 * TT p q r s ((2 * DM p q * DM r s - DM p s * DM q r) * KK p q * KK r s)
    rw [mem_range] at a b c d
    --> a : p < 281;  b : q < 281;  c : r < 281;  d : s < 281
    have A := hp a b
    --> A : 0 < ex p + ex q
    have B := hp c d
    --> B : 0 < ex r + ex s
    have g : |GG p q r s|≤2*1 := by
      simp only [GG]; rw [abs_mul]
      --> ⊢ |√(π / (ex p + ex q + (ex r + ex s)))| * |boys 0 ((ex p + ex q) * (ex r + ex s) / (ex p + ex q + (ex r + ex s)) * ∑ k ∈ range 3, (PC p q k - PC r s k) ^ 2)| ≤ 2 * 1
      refine mul_le_mul ?_ (boy1 _ (by positivity)) (abs_nonneg _) (by norm_num)
      --> ⊢ |√(π / (ex p + ex q + (ex r + ex s)))| ≤ 2
      rw [abs_of_nonneg (sqrt_nonneg _),sqrt_le_left (by norm_num),div_le_iff₀ (by positivity)]
      --> ⊢ π ≤ 2 ^ 2 * (ex p + ex q + (ex r + ex s))
      linarith [h3 p a,h3 q b,h3 r c,h3 s d,pi_lt_d2]
    have k (w:ℝ) : w*GG p q r s≤TT p q r s w := by
      unfold TT; split_ifs
      --> h✝ : |w| * 10000000000 < 1  ⊢ w * GG p q r s ≤ 2 * |w|
      · refine (le_abs_self _).trans ?_
        --> ⊢ |w * GG p q r s| ≤ 2 * |w|
        rw [abs_mul]; /-> ⊢ |w| * |GG p q r s| ≤ 2 * |w| -/ nlinarith only [g,abs_nonneg w]
      --> h✝ : ¬|w| * 10000000000 < 1  ⊢ w * GG p q r s ≤ w * GG p q r s
      · rfl
    refine le_trans (le_of_eq ?_) (mul_le_mul_of_nonneg_left (k _) (by positivity))
    --> ⊢ … = 4 * π ^ 2 * (… * KK r s * GG p q r s)
    simp only [Pi.mul_apply,bs]
    --> ⊢ … * ∫ (y : Space) (z : Space), gto (ex p) (WithLp.toLp 2 fun k => ce p ↑k) (fun x => 0) y * gto (ex q) (WithLp.toLp 2 fun k => ce q ↑k) (fun x => 0) y * (gto (ex r) (WithLp.toLp 2 fun k => ce r ↑k) (fun x => 0) z * gto (ex s) (WithLp.toLp 2 fun k => ce s ↑k) (fun x => 0) z) / ‖y - z‖ = …
    rw [gto_repulsion A B]
    simp [hermiteSum,hermiteCoulomb_zero,productCentre,KK,PC,GG,sum_range_succ,prod_range_succ]
    generalize ex p+ex q=u
    --> u : ℝ  ⊢ (long)
    generalize ex r+ex s=v
    --> v : ℝ  ⊢ (long)
    ring
end
end

-- Module Pt
def Pt.Facts : Prop :=
  ((0 : ℝ) < (Numerics.«ww»)) ∧
  (∀ «i» : ℕ, «i» < (97 : ℕ) → (((0 : ℝ) < (Numerics.«aa» (Numerics.«ty» «i»))) ∧ (((0 : ℝ) < (Numerics.«cc» (Numerics.«ty» «i»))) ∧ (((0 : ℝ) < (Numerics.«vv» (Numerics.«ty» «i»))) ∧ ((0 : ℝ) < (Numerics.«ZZ» «i»)))))) ∧
  (∀ «i» : ℕ, «i» < … (the rest restates the numerics in Lean)
section
section
open QM Numerics Finset Real
lemma sofe (m r:ℝ) : sof m r=softCoulomb m r := (softCoulomb_eq_boys m r).symm
lemma sofa {m r s:ℝ} (hm:0≤ m) (hr:0≤ r) (h:r≤ s) : sof m s≤ sof m r := by
  simp only [sofe,softCoulomb,neg_mul]
  --> ⊢ 2 / √π * ∫ (t : ℝ) in 0..m, rexp (-(t ^ 2 * s ^ 2)) ≤ 2 / √π * ∫ (t : ℝ) in 0..m, rexp (-(t ^ 2 * r ^ 2))
  refine mul_le_mul_of_nonneg_left (intervalIntegral.integral_mono hm (Continuous.intervalIntegrable (by fun_prop) _ _) (Continuous.intervalIntegrable (by fun_prop) _ _) fun t=>?_) (by positivity)
  --> t : ℝ  ⊢ rexp (-(t ^ 2 * s ^ 2)) ≤ rexp (-(t ^ 2 * r ^ 2))
  beta_reduce; gcongr
lemma sofb {m r:ℝ} (hm:0≤ m) (h:8≤ r) : 8*sof m 8≤ r*sof m r := by
  have e (r:ℝ) : r*sof m r=2/√π*∫t in (0:ℝ)..m*r,rexp (-t^2) := by
    have := intervalIntegral.smul_integral_comp_mul_right (a:=0) (b:=m) (fun t=>rexp (-t^2)) r
    --> this : r • ∫ (x : ℝ) in 0..m, rexp (-(x * r) ^ 2) = ∫ (x : ℝ) in 0 * r..m * r, rexp (-x ^ 2)
    simp only [zero_mul,smul_eq_mul,mul_pow] at this
    --> this : r * ∫ (x : ℝ) in 0..m, rexp (-(x ^ 2 * r ^ 2)) = ∫ (x : ℝ) in 0..m * r, rexp (-x ^ 2)
    rw [←this,sofe,softCoulomb]; simp only [neg_mul]; /-> ⊢ r * (2 / √π * ∫ (t : ℝ) in 0..m, rexp (-(t ^ 2 * r ^ 2))) = 2 / √π * (r * ∫ (x : ℝ) in 0..m, rexp (-(x ^ 2 * r ^ 2))) -/ ring
  rw [e,e]
  exact mul_le_mul_of_nonneg_left (intervalIntegral.integral_mono_interval le_rfl (by positivity) (by gcongr) (.of_forall fun t=>(exp_pos _).le) (Continuous.intervalIntegrable (by fun_prop) _ _)) (by positivity)
noncomputable def df (i:ℕ) (r:ℝ) := ZZ i*((1-ga i r)/r)-ZZ i*sof (mu i) r+cc (ty i)*(ga i r*(lev i+3*aa (ty i))-ga i r*(2*aa (ty i)^2*r^2))
lemma radle {d:ℕ} {r:ℝ} (h:0≤ r) : rad d≤ r ↔ (d:ℝ)≤ (r*64)^2 := by
  rw [rad,div_le_iff₀ (by norm_num),sqrt_le_left (by positivity)]
lemma dfle (H:Pt.Facts) {i d:ℕ} (hi:i<97) {r:ℝ} (hr:0≤ r) (hd:rad d≤ r) : df i r≤ env 0 i d := by
  obtain ⟨_,h1,-,h2,h3,-⟩ := H
  --> left✝ : 0 < ww;  h1 : ∀ i < 97, 0 < aa (ty i) ∧ 0 < cc (ty i) ∧ 0 < vv (ty i) ∧ 0 < ZZ i
  --> h2 : ∀ i < 97, ∀ d < 262144, env 0 i (d + 1) ≤ env 0 i d ∧ cell i d (rad d) (rad (d + 1)) ≤ env 0 i d
  --> h3 : ∀ i < 97, ZZ i * ((1 - 8 * sof (mu i) 8) / 8) + cc (ty i) * (ga i 8 * (lev i + 3 * aa (ty i))) ≤ FF (ty i) 262144
  obtain ⟨a,c,v,z⟩ := h1 i hi
  --> a : 0 < aa (ty i);  c : 0 < cc (ty i);  v : 0 < vv (ty i);  z : 0 < ZZ i
  have m : 0≤ mu i := by unfold mu; /-> ⊢ 0 ≤ 1 / √(ww + vv (ty i)) -/ positivity
  have l : 0≤ lev i := by unfold lev; /-> ⊢ 0 ≤ if i < 40 then ze i ^ 2 / 8 else ze i ^ 2 / 2 -/ split_ifs <;> positivity
  have an : Antitone (env 0 i) := antitone_nat_of_succ_le fun n=>by
    --> n : ℕ  ⊢ env 0 i (n + 1) ≤ env 0 i n
    by_cases h:n<262144
    --> h : n < 262144
    · exact (h2 i hi n h).1
    --> h : ¬n < 262144
    · unfold env; /-> ⊢ (if 0 = 0 then FF (ty i) (min (n + 1) 262144) else cc (ty i) * ga i (rad (n + 1))) ≤ if 0 = 0 then FF (ty i) (min n 262144) else cc (ty i) * ga i (rad n) -/ rw [if_pos rfl,if_pos rfl,min_eq_right (by omega),min_eq_right (by omega)]
  refine le_trans ?_ (an (Nat.le_floor ((radle hr).1 hd)))
  --> ⊢ df i r ≤ env 0 i ⌊(r * 64) ^ 2⌋₊
  have lo := (radle hr).2 (Nat.floor_le (sq_nonneg (r*64)))
  --> lo : rad ⌊(r * 64) ^ 2⌋₊ ≤ r
  have up : r≤ rad (⌊(r*64)^2⌋₊+1) := le_of_not_ge fun h=>by
    --> h : rad (⌊(r * 64) ^ 2⌋₊ + 1) ≤ r  ⊢ False
    have := (radle hr).1 h
    --> this : ↑(⌊(r * 64) ^ 2⌋₊ + 1) ≤ (r * 64) ^ 2
    push_cast at this; /-> this : ↑⌊(r * 64) ^ 2⌋₊ + 1 ≤ (r * 64) ^ 2 -/ linarith [Nat.lt_floor_add_one ((r*64)^2)]
  generalize ⌊(r*64)^2⌋₊=n at *
  --> n : ℕ;  lo : rad n ≤ r;  up : r ≤ rad (n + 1)  ⊢ df i r ≤ env 0 i n
  have g0 (s) : 0≤ ga i s := (exp_pos _).le
  have gm {s t:ℝ} (h:0≤ s) (k:s≤ t) : ga i t≤ ga i s := by unfold ga; /-> ⊢ rexp (-(2 * aa (ty i) * t ^ 2)) ≤ rexp (-(2 * aa (ty i) * s ^ 2)) -/ gcongr
  have n0 : 0≤ rad n := by unfold rad; /-> ⊢ 0 ≤ √↑n / 64 -/ positivity
  have G := g0 r
  --> G : 0 ≤ ga i r
  by_cases h:n<262144
  --> h : n < 262144
  · refine le_trans ?_ (h2 i hi n h).2
    --> ⊢ df i r ≤ cell i n (rad n) (rad (n + 1))
    have A := gm n0 lo
    --> A : ga i r ≤ ga i (rad n)
    have B := gm hr up
    --> B : ga i (rad (n + 1)) ≤ ga i r
    unfold df cell
    --> ⊢ ZZ i * ((1 - ga i r) / r) - ZZ i * sof (mu i) r + cc (ty i) * (ga i r * (lev i + 3 * aa (ty i)) - ga i r * (2 * aa (ty i) ^ 2 * r ^ 2)) ≤ (ZZ i * if n = 0 then 2 * aa (ty i) * rad (n + 1) else (1 - ga i (rad (n + 1))) / rad n) - ZZ i * sof (mu i) (rad (n + 1)) + cc (ty i) * (ga i (rad n) * (lev i + 3 * aa (ty i)) - ga i (rad (n + 1)) * (2 * aa (ty i) ^ 2 * rad n ^ 2))
    refine add_le_add (sub_le_sub (mul_le_mul_of_nonneg_left ?_ z.le) (mul_le_mul_of_nonneg_left (sofa m hr up) z.le)) (by gcongr)
    --> ⊢ (1 - ga i r) / r ≤ if n = 0 then 2 * aa (ty i) * rad (n + 1) else (1 - ga i (rad (n + 1))) / rad n
    split_ifs with k
    --> k : n = 0  ⊢ (1 - ga i r) / r ≤ 2 * aa (ty i) * rad (n + 1)
    · refine le_trans (b:=2*aa (ty i)*r) (div_le_of_le_mul₀ hr (by positivity) ?_) (by gcongr)
      --> ⊢ 1 - ga i r ≤ 2 * aa (ty i) * r * r
      unfold ga; /-> ⊢ 1 - rexp (-(2 * aa (ty i) * r ^ 2)) ≤ 2 * aa (ty i) * r * r -/ linarith [add_one_le_exp (-(2*aa (ty i)*r^2))]
    --> k : ¬n = 0  ⊢ (1 - ga i r) / r ≤ (1 - ga i (rad (n + 1))) / rad n
    · have : ga i r≤ 1 := by simpa [ga] using gm le_rfl hr
      exact div_le_div₀ (by linarith) (by linarith) (by unfold rad; positivity) lo
  --> h : ¬n < 262144
  · have k : (262144:ℝ)≤ n := by exact_mod_cast not_lt.1 h
    have r8 : 8≤ r := by nlinarith [(radle hr).1 lo]
    have rp : 0<r := by linarith
    rw [env,if_pos rfl,min_eq_right (by omega)]
    --> ⊢ df i r ≤ FF (ty i) 262144
    refine le_trans (add_le_add ?_ ?_) (h3 i hi)
    --> ⊢ ZZ i * ((1 - ga i r) / r) - ZZ i * sof (mu i) r ≤ ZZ i * ((1 - 8 * sof (mu i) 8) / 8)
    · rw [←mul_sub]; refine mul_le_mul_of_nonneg_left ?_ z.le
      --> ⊢ (1 - ga i r) / r - sof (mu i) r ≤ (1 - 8 * sof (mu i) 8) / 8
      have := softCoulomb_le (mu i) (r:=8) (by norm_num)
      --> this : softCoulomb (mu i) 8 ≤ 1 / 8
      rw [←sofe] at this
      --> this : sof (mu i) 8 ≤ 1 / 8
      rw [sub_le_iff_le_add,div_le_iff₀ rp]; /-> ⊢ 1 - ga i r ≤ ((1 - 8 * sof (mu i) 8) / 8 + sof (mu i) r) * r -/ nlinarith [sofb m r8]
    --> ⊢ cc (ty i) * (ga i r * (lev i + 3 * aa (ty i)) - ga i r * (2 * aa (ty i) ^ 2 * r ^ 2)) ≤ cc (ty i) * (ga i 8 * (lev i + 3 * aa (ty i)))
    · have := gm (by norm_num) r8
      --> this : ga i r ≤ ga i 8
      exact mul_le_mul_of_nonneg_left ((sub_le_self _ (by positivity)).trans (by gcongr)) c.le
def Inn (t:ℝ) (x w:ℕ) : Prop := (x=0 ∨ (x:ℝ)≤ t) ∧ (65536≤ x+w ∨ t≤ (x+w:ℕ))
lemma inns {t x k} (h:Inn t x (2^(k+1))) : ∃a∈range 2,Inn t (x+a*2^k) (2^k) := by
  rcases le_total t (x+2^k:ℕ) with c|c
  --> c : t ≤ ↑(x + 2 ^ k)
  · exact ⟨0,by simp,by rw [zero_mul,add_zero];/-> ⊢ Inn t x (2 ^ k) -/ exact ⟨h.1,.inr c⟩⟩
  --> c : ↑(x + 2 ^ k) ≤ t
  · refine ⟨1,by simp,?_⟩
    --> ⊢ Inn t (x + 1 * 2 ^ k) (2 ^ k)
    rw [one_mul]; refine ⟨.inr c,?_⟩
    --> ⊢ 65536 ≤ x + 2 ^ k + 2 ^ k ∨ t ≤ ↑(x + 2 ^ k + 2 ^ k)
    rw [show x+2^k+2^k=x+2^(k+1) by ring]; /-> ⊢ 65536 ≤ x + 2 ^ (k + 1) ∨ t ≤ ↑(x + 2 ^ (k + 1)) -/ exact h.2
lemma treeok {m e} {r s t:ℝ} (k:ℕ) : ∀x y z,tree m e k x y z=0 → Inn r x (2^k) → Inn s y (2^k) → Inn t z (2^k) → ∃w x y z,bx m w x y z<e ∧ Inn r x w ∧ Inn s y w ∧ Inn t z w := by
  induction k using Nat.strong_induction_on with | _ k ih =>
  --> ih : ∀ m_1 < k, ∀ (x y z : ℕ), tree m e m_1 x y z = 0 → Inn r x (2 ^ m_1) → Inn s y (2 ^ m_1) → Inn t z (2 ^ m_1) → ∃ w x y z, bx m w x y z < e ∧ Inn r x w ∧ Inn s y w ∧ Inn t z w
  intro x y z h a b c
  --> x y z : ℕ;  h : tree m e k x y z = 0;  a : Inn r x (2 ^ k);  b : Inn s y (2 ^ k);  c : Inn t z (2 ^ k)
  by_cases q:bx m (2^k) x y z<e
  --> q : bx m (2 ^ k) x y z < e
  · exact ⟨_,_,_,_,q,a,b,c⟩
  --> q : ¬bx m (2 ^ k) x y z < e
  rw [tree] at h
  --> h : (if bx m (2 ^ k) x y z < e then 0 else if k = 0 then 1 else ∑ a ∈ range 2, ∑ b ∈ range 2, ∑ c ∈ range 2, tree m e (k - 1) (x + a * 2 ^ (k - 1)) (y + b * 2 ^ (k - 1)) (z + c * 2 ^ (k - 1))) = 0
  cases k with
  --> ih : ∀ m_1 < 0, …
  --> h : (if bx m (2 ^ 0) x y z < e then 0 else if 0 = 0 then 1 else ∑ a ∈ range 2, ∑ b ∈ range 2, ∑ c ∈ range 2, tree m e (0 - 1) (x + a * 2 ^ (0 - 1)) (y + b * 2 ^ (0 - 1)) (z + c * 2 ^ (0 - 1))) = 0
  --> a : Inn r x (2 ^ 0);  b : Inn s y (2 ^ 0);  c : Inn t z (2 ^ 0);  q : ¬bx m (2 ^ 0) x y z < e
  | zero => simp_all
  | succ k =>
    --> ih : ∀ m_1 < k + 1, …
    --> h : (if bx m (2 ^ (k + 1)) x y z < e then 0 else if k + 1 = 0 then 1 else ∑ a ∈ range 2, ∑ b ∈ range 2, ∑ c ∈ range 2, tree m e (k + 1 - 1) (x + a * 2 ^ (k + 1 - 1)) (y + b * 2 ^ (k + 1 - 1)) (z + c * 2 ^ (k + 1 - 1))) = 0
    --> a : Inn r x (2 ^ (k + 1));  b : Inn s y (2 ^ (k + 1));  c : Inn t z (2 ^ (k + 1))
    --> q : ¬bx m (2 ^ (k + 1)) x y z < e
    simp only [q,Nat.succ_ne_zero,↓reduceIte,↓reduceDIte,Nat.add_sub_cancel,sum_eq_zero_iff] at h
    --> h : ∀ i ∈ range 2, ∀ i_1 ∈ range 2, ∀ i_2 ∈ range 2, tree m e k (x + i * 2 ^ k) (y + i_1 * 2 ^ k) (z + i_2 * 2 ^ k) = 0
    obtain ⟨a,A,a'⟩ := inns a
    --> a : ℕ;  A : a ∈ range 2;  a' : Inn r (x + a * 2 ^ k) (2 ^ k)
    obtain ⟨b,B,b'⟩ := inns b
    --> b : ℕ;  B : b ∈ range 2;  b' : Inn s (y + b * 2 ^ k) (2 ^ k)
    obtain ⟨c,C,c'⟩ := inns c
    --> c : ℕ;  C : c ∈ range 2;  c' : Inn t (z + c * 2 ^ k) (2 ^ k)
    exact ih k (by omega) _ _ _ (h a A b B c C) a' b' c'
lemma gaple {t s:ℝ} {x w p:ℕ} (h:Inn t x w) (k:p<65535 ∧ (p:ℝ)≤ s ∧ s≤ p+1) : (gap p x w:ℝ)^2≤ (t-s)^2 := by
  rw [←sq_abs (t-s)]; gcongr
  --> ⊢ ↑(gap p x w) ≤ |t - s|
  obtain ⟨k,a,b⟩ := k
  --> k : p < 65535;  a : ↑p ≤ s;  b : s ≤ ↑p + 1
  have : gap p x w=0 ∨ gap p x w+p+1=x ∨ gap p x w+(x+w)=p := by unfold gap; /-> ⊢ x - (p + 1) + (p - (x + w)) = 0 ∨ x - (p + 1) + (p - (x + w)) + p + 1 = x ∨ x - (p + 1) + (p - (x + w)) + (x + w) = p -/ omega
  rcases this with e|e|e
  --> e : gap p x w = 0
  · simp [e]
  --> e : gap p x w + p + 1 = x
  · have := h.1.resolve_left (by omega)
    --> this : ↑x ≤ t
    rify at e; /-> e : ↑(gap p x w) + ↑p + 1 = ↑x -/ linarith [le_abs_self (t-s)]
  --> e : gap p x w + (x + w) = p
  · have := h.2.resolve_left (by omega)
    --> this : t ≤ ↑(x + w)
    rify at e; push_cast at this; /-> e : ↑(gap p x w) + (↑x + ↑w) = ↑p;  this : t ≤ ↑x + ↑w -/ linarith [neg_le_abs (t-s)]
lemma ptw (H:Pt.Facts) {m e} (h:tree m e 16 0 0 0=0) (p:Space) (f:ℕ→ℝ) (hf:∀i<97,∀d,rad d≤ ‖p-RR i‖ → f i≤ env m i d) : ∑i∈range 97,f i≤ e := by
  have I (k) : Inn (512*p k+32768) 0 (2^16) := ⟨.inl rfl,.inl (by norm_num)⟩
  obtain ⟨w,x,y,z,q,a,b,c⟩ := treeok 16 _ _ _ h (I 0) (I 1) (I 2)
  --> w x y z : ℕ;  q : bx m w x y z < e;  a : Inn (512 * p.ofLp 0 + 32768) x w
  --> b : Inn (512 * p.ofLp 1 + 32768) y w;  c : Inn (512 * p.ofLp 2 + 32768) z w
  unfold bx at q
  --> q : ∑ i ∈ range 97, env m i ((gap (PP i 0) x w ^ 2 + gap (PP i 1) y w ^ 2 + gap (PP i 2) z w ^ 2) / 64) < e
  refine le_trans (sum_le_sum fun i hi=>?_) q.le
  --> i : ℕ;  hi : i ∈ range 97
  --> ⊢ f i ≤ env m i ((gap (PP i 0) x w ^ 2 + gap (PP i 1) y w ^ 2 + gap (PP i 2) z w ^ 2) / 64)
  rw [mem_range] at hi
  --> hi : i < 97
  refine hf i hi _ ((radle (norm_nonneg _)).2 (Nat.cast_div_le.trans ?_))
  --> ⊢ ↑(gap (PP i 0) x w ^ 2 + gap (PP i 1) y w ^ 2 + gap (PP i 2) z w ^ 2) / ↑64 ≤ (‖p - RR i‖ * 64) ^ 2
  have P := H.2.2.1 i hi
  --> P : ∀ k < 3, PP i k < 65535 ∧ ↑(PP i k) ≤ 512 * XX i k + 32768 ∧ 512 * XX i k + 32768 ≤ ↑(PP i k) + 1
  have n : ‖p-RR i‖^2=(p 0-XX i 0)^2+(p 1-XX i 1)^2+(p 2-XX i 2)^2 := by simp [EuclideanSpace.norm_sq_eq,Fin.sum_univ_three,RR]
  push_cast
  --> ⊢ (↑(gap (PP i 0) x w) ^ 2 + ↑(gap (PP i 1) y w) ^ 2 + ↑(gap (PP i 2) z w) ^ 2) / 64 ≤ (‖p - RR i‖ * 64) ^ 2
  linarith [gaple a (P 0 (by omega)),gaple b (P 1 (by omega)),gaple c (P 2 (by omega))]
lemma pt0 (H:Pt.Facts) (p:Space) : ∑i∈range 97,df i ‖p-RR i‖≤ ee :=
  ptw H H.2.2.2.2.2.1 p _ fun _ h _ d=>dfle H h (norm_nonneg _) d
lemma pt1 (H:Pt.Facts) (p:Space) : ∑i∈range 97,cc (ty i)*ga i ‖p-RR i‖≤ 1 :=
  ptw H H.2.2.2.2.2.2.1 p _ fun i h d k=>by
    --> ⊢ cc (ty i) * ga i ‖p - RR i‖ ≤ env 1 i d
    obtain ⟨a,c,_⟩ := H.2.1 i h
    --> a : 0 < aa (ty i);  c : 0 < cc (ty i);  right✝ : 0 < vv (ty i) ∧ 0 < ZZ i
    have : 0≤ rad d := by unfold rad; /-> ⊢ 0 ≤ √↑d / 64 -/ positivity
    rw [env,if_neg (by omega)]; unfold ga; /-> ⊢ cc (ty i) * rexp (-(2 * aa (ty i) * ‖p - RR i‖ ^ 2)) ≤ cc (ty i) * rexp (-(2 * aa (ty i) * rad d ^ 2)) -/ gcongr
end
end

-- Module Lo
section
section
open QM Numerics Finset Real
noncomputable def ch (a:ℝ) (c x:Space) := rexp (-a*‖x-c‖^2)
lemma chd (a c k) : pd (unit k) (ch a c)=fun x=>(-2*a*(x k-c k))*ch a c x := by
  funext x
  have := ((((hasFDerivAt_id x).sub_const c).norm_sq).const_mul (-a)).exp.fderiv
  unfold pd ch; erw [this]
  simp [QM.unit,EuclideanSpace.inner_single_right]; ring
lemma chdd (a c k x) : pd (unit k) (pd (unit k) (ch a c)) x=(4*a^2*(x k-c k)^2-2*a)*ch a c x := by
  have : pd (unit k) (fun x:Space=> -2*a*(x k-c k)) x= -2*a := pd_of_line (by fun_prop) (by
    --> ⊢ HasDerivAt (fun t => -2 * a * ((x + t • unit k).ofLp k - c.ofLp k)) (-2 * a) 0
    simpa [QM.unit] using (((hasDerivAt_id (0:ℝ)).const_add (x k)).sub_const (c k)).const_mul (-2*a))
  rw [chd,pd_mul (by fun_prop) (show DifferentiableAt ℝ (ch a c) x from ((((hasFDerivAt_id x).sub_const c).norm_sq).const_mul (-a)).exp.differentiableAt),this,chd]; /-> ⊢ -2 * a * ch a c x + -2 * a * (x.ofLp k - c.ofLp k) * (fun x => -2 * a * (x.ofLp k - c.ofLp k) * ch a c x) x = … -/ ring
lemma loc {a:ℝ} (ha:0<a) (c:Space) {u} (hu:Test u) : ∫x,gradSq (fun y=>ch a c y*u y) x = ∫x,(ch a c x^2*gradSq u x-(4*a^2*‖x-c‖^2-6*a)*(ch a c x*u x)^2) := by
  have t : Trial (ch a c) := by unfold ch; /-> ⊢ Trial fun x => rexp (-a * ‖x - c‖ ^ 2) -/ fun_prop (disch:=positivity)
  have s : ContDiff ℝ (⊤:ℕ∞) (ch a c) := (contDiff_const.mul ((contDiff_id.sub contDiff_const).norm_sq ℝ)).exp
  have e (k) : ∫x,pd (unit k) (fun y=>ch a c y*u y) x^2=∫x,(ch a c x^2*pd (unit k) u x^2-ch a c x*((4*a^2*(x k-c k)^2-2*a)*ch a c x)*u x^2) := by
    rw [integral_pd_mul_sq s hu,integral_sub (by fun_prop) (by fun_prop)]; /-> ⊢ (∫ (x : Space), ch a c x ^ 2 * pd (unit k) u x ^ 2) - ∫ (x : Space), ch a c x * pd (unit k) (pd (unit k) (ch a c)) x * u x ^ 2 = (∫ (a_1 : Space), ch a c a_1 ^ 2 * pd (unit k) u a_1 ^ 2) - ∫ (a_1 : Space), ch a c a_1 * ((4 * a ^ 2 * (a_1.ofLp k - c.ofLp k) ^ 2 - 2 * a) * ch a c a_1) * u a_1 ^ 2 -/ simp only [chdd]
  unfold gradSq
  --> ⊢ ∫ (x : Space), ∑ k, pd (unit k) (fun y => ch a c y * u y) x ^ 2 = ∫ (x : Space), ch a c x ^ 2 * ∑ k, pd (unit k) u x ^ 2 - …
  rw [integral_finsetSum _ (by intros;fun_prop)]; simp only [e]
  --> ⊢ ∑ x, ∫ (x_1 : Space), ch a c x_1 ^ 2 * pd (unit x) u x_1 ^ 2 - ch a c x_1 * ((4 * a ^ 2 * (x_1.ofLp x - c.ofLp x) ^ 2 - 2 * a) * ch a c x_1) * u x_1 ^ 2 = …
  rw [←integral_finsetSum _ (by intros;/-> i✝ : Fin 3;  a✝ : i✝ ∈ univ  ⊢ Integrable (fun x => ch a c x ^ 2 * pd (unit i✝) u x ^ 2 - ch a c x * ((4 * a ^ 2 * (x.ofLp i✝ - c.ofLp i✝) ^ 2 - 2 * a) * ch a c x) * u x ^ 2) volume -/ fun_prop)]
  --> ⊢ ∫ (a_1 : Space), ∑ i, (ch a c a_1 ^ 2 * pd (unit i) u a_1 ^ 2 - ch a c a_1 * ((4 * a ^ 2 * (a_1.ofLp i - c.ofLp i) ^ 2 - 2 * a) * ch a c a_1) * u a_1 ^ 2) = …
  congr 1; funext x
  --> x : Space
  --> ⊢ ∑ i, (ch a c x ^ 2 * pd (unit i) u x ^ 2 - ch a c x * ((4 * a ^ 2 * (x.ofLp i - c.ofLp i) ^ 2 - 2 * a) * ch a c x) * u x ^ 2) = …
  simp [EuclideanSpace.norm_sq_eq,Fin.sum_univ_three]; ring
noncomputable def orb (i:ℕ) (x:Space) := rexp (-ze i*‖x-RR i‖)*ch (aa (ty i)) (RR i) x
noncomputable def va (i:ℕ) (x:Space) := ZZ i*sof (mu i) ‖x-RR i‖-ZZ i/‖x-RR i‖
@[fun_prop] lemma vaw (i) : Weight (va i) := by
  have c : Continuous fun x:Space=>softCoulomb (mu i) ‖x-RR i‖ := by unfold softCoulomb; /-> ⊢ Continuous fun x => 2 / √π * ∫ (t : ℝ) in 0..mu i, rexp (-t ^ 2 * ‖x - RR i‖ ^ 2) -/ fun_prop
  have : Slow fun x:Space=>softCoulomb (mu i) ‖x-RR i‖ := ⟨c.measurable,2*mu i/√π,0,fun x=>by simpa using abs_softCoulomb_le (μ:=mu i) (by unfold mu;positivity) ‖x-RR i‖⟩
  have k (f:Space→ℝ) (h:Slow f) : Weight fun x=>ZZ i*f x-ZZ i/‖x-RR i‖ := by fun_prop
  unfold va; simp only [sofe]; /-> ⊢ Weight fun x => ZZ i * softCoulomb (mu i) ‖x - RR i‖ - ZZ i / ‖x - RR i‖ -/ exact k _ this
lemma atm (H:Pt.Facts) {u} (hu:Test u) (i) (hi:i∈range 97) :
    let f := fun x=>cc (ty i)*ga i ‖x-RR i‖*(gradSq u x/2)+(va i x+df i ‖x-RR i‖)*u x^2
    Integrable f ∧ -(cc (ty i)*wt i*(∫x,orb i x*u x)^2)≤ ∫x,f x := by
  intro f
  --> f : Space → ℝ
  --> ⊢ Integrable f volume ∧ -(cc (ty i) * wt i * (∫ (x : Space), orb i x * u x) ^ 2) ≤ ∫ (x : Space), f x
  obtain ⟨a,c,-,z⟩ := H.2.1 i (mem_range.1 hi)
  --> a : 0 < aa (ty i);  c : 0 < cc (ty i);  z : 0 < ZZ i
  have zp : 0<ze i := div_pos z c
  have L := loc a (RR i) hu
  --> L : ∫ (x : Space), gradSq (fun y => ch (aa (ty i)) (RR i) y * u y) x = ∫ (x : Space), ch (aa (ty i)) (RR i) x ^ 2 * gradSq u x - (4 * aa (ty i) ^ 2 * ‖x - RR i‖ ^ 2 - 6 * aa (ty i)) * (ch (aa (ty i)) (RR i) x * u x) ^ 2
  have t : Trial (ch (aa (ty i)) (RR i)) := by unfold ch; /-> ⊢ Trial fun x => rexp (-aa (ty i) * ‖x - RR i‖ ^ 2) -/ fun_prop (disch:=positivity)
  have s : ContDiff ℝ (⊤:ℕ∞) (ch (aa (ty i)) (RR i)) := (contDiff_const.mul ((contDiff_id.sub contDiff_const).norm_sq ℝ)).exp
  have g (x) : ga i ‖x-RR i‖=ch (aa (ty i)) (RR i) x^2 := by rw [ch,ga,←exp_nat_mul]; congr 1; push_cast; /-> ⊢ -(2 * aa (ty i) * ‖x - RR i‖ ^ 2) = 2 * (-aa (ty i) * ‖x - RR i‖ ^ 2) -/ ring
  unfold orb
  --> ⊢ Integrable f volume ∧ -(cc (ty i) * wt i * (∫ (x : Space), rexp (-ze i * ‖x - RR i‖) * ch (aa (ty i)) (RR i) x * u x) ^ 2) ≤ ∫ (x : Space), f x
  generalize ch (aa (ty i)) (RR i)=χ at *
  --> χ : Space → ℝ
  --> L : ∫ (x : Space), gradSq (fun y => χ y * u y) x = ∫ (x : Space), χ x ^ 2 * gradSq u x - … * (χ x * u x) ^ 2
  --> t : Trial χ;  s : ContDiff ℝ (↑⊤) χ;  g : ∀ (x : Space), ga i ‖x - RR i‖ = χ x ^ 2
  --> ⊢ Integrable f volume ∧ -(cc (ty i) * wt i * (∫ (x : Space), rexp (-ze i * ‖x - RR i‖) * χ x * u x) ^ 2) ≤ ∫ (x : Space), f x
  have T : Test fun x=>χ x*u x := ⟨s.mul hu.1,hu.2.mul_left⟩
  have K : -lev i*(∫x,(χ x*u x)^2)-wt i*(∫x,rexp (-ze i*‖x-RR i‖)*(χ x*u x))^2≤ form₁ (fun x=> -ze i/‖x-RR i‖) (fun x=>χ x*u x) (fun x=>χ x*u x) := by
    unfold lev wt; split_ifs
    --> h✝ : i < 40  ⊢ (-(ze i ^ 2 / 8) * ∫ (x : Space), (χ x * u x) ^ 2) - 3 * ze i ^ 5 / (8 * π) * … ≤ …
    · linarith [hydrogen_gap zp (RR i) T]
    --> h✝ : ¬i < 40  ⊢ (-(ze i ^ 2 / 2) * ∫ (x : Space), (χ x * u x) ^ 2) - 0 * … ≤ …
    · simpa [hydrogenShells,bohrLevel,neg_div] using hydrogen_shells zp (RR i) 0 T
  rw [form₁_self (by fun_prop) T.trial,L] at K
  --> K : … ≤ (∫ (x : Space), χ x ^ 2 * gradSq u x - (4 * aa (ty i) ^ 2 * ‖x - RR i‖ ^ 2 - 6 * aa (ty i)) * (χ x * u x) ^ 2) / 2 + ∫ (x : Space), -ze i / ‖x - RR i‖ * (χ x * u x) ^ 2
  have e : f=fun x=>cc (ty i)*((χ x^2*gradSq u x-(4*aa (ty i)^2*‖x-RR i‖^2-6*aa (ty i))*(χ x*u x)^2)/2+ -ze i/‖x-RR i‖*(χ x*u x)^2+lev i*(χ x*u x)^2) := by
    have : ZZ i=cc (ty i)*ze i := by unfold ze; /-> ⊢ ZZ i = cc (ty i) * (ZZ i / cc (ty i)) -/ field_simp
    funext x; simp only [f,va,df,g,this]; /-> x : Space  ⊢ cc (ty i) * χ x ^ 2 * (gradSq u x / 2) + (cc (ty i) * ze i * sof (mu i) ‖x - RR i‖ - cc (ty i) * ze i / ‖x - RR i‖ + (cc (ty i) * ze i * ((1 - χ x ^ 2) / ‖x - RR i‖) - cc (ty i) * ze i * sof (mu i) ‖x - RR i‖ + cc (ty i) * (χ x ^ 2 * (lev i + 3 * aa (ty i)) - χ x ^ 2 * (2 * aa (ty i) ^ 2 * ‖x - RR i‖ ^ 2)))) * u x ^ 2 = … -/ ring
  rw [e]
  --> ⊢ Integrable (fun x => cc (ty i) * ((χ x ^ 2 * gradSq u x - (4 * aa (ty i) ^ 2 * ‖x - RR i‖ ^ 2 - 6 * aa (ty i)) * (χ x * u x) ^ 2) / 2 + -ze i / ‖x - RR i‖ * (χ x * u x) ^ 2 + lev i * (χ x * u x) ^ 2)) volume ∧ … ≤ ∫ (x : Space), (fun x => cc (ty i) * ((χ x ^ 2 * gradSq u x - (4 * aa (ty i) ^ 2 * ‖x - RR i‖ ^ 2 - 6 * aa (ty i)) * (χ x * u x) ^ 2) / 2 + -ze i / ‖x - RR i‖ * (χ x * u x) ^ 2 + lev i * (χ x * u x) ^ 2)) x
  refine ⟨by unfold gradSq; fun_prop,?_⟩
  --> ⊢ -(cc (ty i) * wt i * (∫ (x : Space), rexp (-ze i * ‖x - RR i‖) * χ x * u x) ^ 2) ≤ ∫ (x : Space), (fun x => cc (ty i) * ((χ x ^ 2 * gradSq u x - (4 * aa (ty i) ^ 2 * ‖x - RR i‖ ^ 2 - 6 * aa (ty i)) * (χ x * u x) ^ 2) / 2 + -ze i / ‖x - RR i‖ * (χ x * u x) ^ 2 + lev i * (χ x * u x) ^ 2)) x
  rw [integral_const_mul,integral_add (by unfold gradSq; fun_prop) (by fun_prop),integral_add (by unfold gradSq; fun_prop) (by fun_prop),integral_div,integral_const_mul]
  --> ⊢ … ≤ cc (ty i) * (((∫ (a : Space), χ a ^ 2 * gradSq u a - (4 * aa (ty i) ^ 2 * ‖a - RR i‖ ^ 2 - 6 * aa (ty i)) * (χ a * u a) ^ 2) / 2 + ∫ (a : Space), -ze i / ‖a - RR i‖ * (χ a * u a) ^ 2) + lev i * ∫ (a : Space), (χ a * u a) ^ 2)
  have := mul_le_mul_of_nonneg_left K c.le
  --> this : cc (ty i) * ((-lev i * ∫ (x : Space), (χ x * u x) ^ 2) - wt i * (∫ (x : Space), rexp (-ze i * ‖x - RR i‖) * (χ x * u x)) ^ 2) ≤ cc (ty i) * ((∫ (x : Space), χ x ^ 2 * gradSq u x - (4 * aa (ty i) ^ 2 * ‖x - RR i‖ ^ 2 - 6 * aa (ty i)) * (χ x * u x) ^ 2) / 2 + ∫ (x : Space), -ze i / ‖x - RR i‖ * (χ x * u x) ^ 2)
  simp only [mul_assoc] at this ⊢
  --> this : … ≤ cc (ty i) * ((∫ (x : Space), χ x ^ 2 * gradSq u x - (4 * (aa (ty i) ^ 2 * ‖x - RR i‖ ^ 2) - 6 * aa (ty i)) * (χ x * u x) ^ 2) / 2 + …)
  --> ⊢ -(cc (ty i) * (wt i * (∫ (x : Space), rexp (-ze i * ‖x - RR i‖) * (χ x * u x)) ^ 2)) ≤ cc (ty i) * (((∫ (a : Space), χ a ^ 2 * gradSq u a - (4 * (aa (ty i) ^ 2 * ‖a - RR i‖ ^ 2) - 6 * aa (ty i)) * (χ a * u a) ^ 2) / 2 + …) + …)
  linarith
lemma one (H:Pt.Facts) (u) (hu:Test u) : -ee*∫x,u x^2≤ form₁ (fun x=>∑i∈range 97,va i x) u u+∑i∈range 97,cc (ty i)*wt i*(∫x,orb i x*u x)^2 := by
  have A := sum_le_sum fun i h=>(atm H hu i h).2
  --> A : ∑ i ∈ range 97, -(cc (ty i) * wt i * (∫ (x : Space), orb i x * u x) ^ 2) ≤ ∑ i ∈ range 97, ∫ (x : Space), (fun x => cc (ty i) * ga i ‖x - RR i‖ * (gradSq u x / 2) + (va i x + df i ‖x - RR i‖) * u x ^ 2) x
  have I := fun i h=>(atm H hu i h).1
  --> I : ∀ i ∈ range 97, Integrable (fun x => cc (ty i) * ga i ‖x - RR i‖ * (gradSq u x / 2) + (va i x + df i ‖x - RR i‖) * u x ^ 2) volume
  rw [←integral_finsetSum _ I,sum_neg_distrib] at A
  --> A : -∑ x ∈ range 97, cc (ty x) * wt x * (∫ (x_1 : Space), orb x x_1 * u x_1) ^ 2 ≤ ∫ (a : Space), ∑ i ∈ range 97, (cc (ty i) * ga i ‖a - RR i‖ * (gradSq u a / 2) + (va i a + df i ‖a - RR i‖) * u a ^ 2)
  have B := A.trans (integral_mono (g:=fun x=>gradSq u x/2+(∑i∈range 97,va i x)*u x^2+ee*u x^2) (integrable_finsetSum _ I) (by unfold gradSq; fun_prop) fun x=>by
    --> x : Space
    --> ⊢ ∑ i ∈ range 97, (cc (ty i) * ga i ‖x - RR i‖ * (gradSq u x / 2) + (va i x + df i ‖x - RR i‖) * u x ^ 2) ≤ (fun x => gradSq u x / 2 + (∑ i ∈ range 97, va i x) * u x ^ 2 + ee * u x ^ 2) x
    simp only [sum_add_distrib,←sum_mul]
    --> ⊢ (∑ i ∈ range 97, cc (ty i) * ga i ‖x - RR i‖) * (gradSq u x / 2) + (∑ x_1 ∈ range 97, va x_1 x + ∑ x_1 ∈ range 97, df x_1 ‖x - RR x_1‖) * u x ^ 2 ≤ gradSq u x / 2 + (∑ x_1 ∈ range 97, va x_1 x) * u x ^ 2 + ee * u x ^ 2
    have : 0≤ gradSq u x := by unfold gradSq; /-> ⊢ 0 ≤ ∑ k, pd (unit k) u x ^ 2 -/ positivity
    nlinarith only [this,pt0 H x,pt1 H x,sq_nonneg (u x)])
  --> B : -∑ x ∈ range 97, cc (ty x) * wt x * (∫ (x_1 : Space), orb x x_1 * u x_1) ^ 2 ≤ ∫ (x : Space), gradSq u x / 2 + (∑ i ∈ range 97, va i x) * u x ^ 2 + ee * u x ^ 2
  rw [integral_add (by unfold gradSq; fun_prop) (by fun_prop),integral_add (by unfold gradSq; fun_prop) (by fun_prop),integral_div,integral_const_mul] at B
  --> B : … ≤ ((∫ (a : Space), gradSq u a) / 2 + ∫ (a : Space), (∑ i ∈ range 97, va i a) * u a ^ 2) + ee * ∫ (a : Space), u a ^ 2
  rw [form₁_self (by fun_prop) hu.trial]; /-> ⊢ -ee * ∫ (x : Space), u x ^ 2 ≤ ((∫ (x : Space), gradSq u x) / 2 + ∫ (x : Space), (∑ i ∈ range 97, va i x) * u x ^ 2) + … -/ linarith
lemma nrm {a z t:ℝ} (ha:0<a) (hz:0<z) (ht:0<t) (c:Space) : ∫x,(rexp (-z*‖x-c‖)*ch a c x)^2≤ nb a z t := by
  have e {k:ℝ} (h:0<k) : ∫x:Space,rexp (-k*‖x-c‖)^2=π/k^3 := by
    have m : ((0,0,0):ℕ×ℤ×ℕ)∈hydrogenShells 1 := by simp [hydrogenShells]
    have := hydrogenState_orthonormal h m m
    --> this : ∫ (x : Space), hydrogenState k (0, 0, 0) x * hydrogenState k (0, 0, 0) x = if (0, 0, 0) = (0, 0, 0) then 1 else 0
    simp only [hydrogenState_zero h,←sq,mul_pow,integral_const_mul,if_true] at this
    --> this : √(k ^ 3 / π) ^ 2 * ∫ (a : Space), rexp (-k * ‖a‖) ^ 2 = 1
    rw [sq_sqrt (by positivity)] at this
    --> this : k ^ 3 / π * ∫ (a : Space), rexp (-k * ‖a‖) ^ 2 = 1
    rw [integral_sub_right_eq_self (fun x:Space=>rexp (-k*‖x‖)^2),eq_inv_of_mul_eq_one_right this,inv_div]
  have k : 0<z+2*a*t := by positivity
  rw [nb,←e k,←integral_const_mul]
  --> ⊢ … ≤ ∫ (a_1 : Space), rexp (2 * a * t ^ 2) * rexp (-(z + 2 * a * t) * ‖a_1 - c‖) ^ 2
  refine integral_mono_of_nonneg (.of_forall fun x=>sq_nonneg _) (by fun_prop (disch:=positivity)) (.of_forall fun x=>?_)
  --> x : Space  ⊢ (fun x => …) x ≤ (fun a_1 => …) x
  simp only [ch,←exp_add,←exp_nat_mul,exp_le_exp]; push_cast
  --> ⊢ 2 * (-z * ‖x - c‖ + -a * ‖x - c‖ ^ 2) ≤ 2 * a * t ^ 2 + 2 * (-(z + 2 * a * t) * ‖x - c‖)
  nlinarith [mul_nonneg ha.le (sq_nonneg (‖x-c‖-t))]
theorem lower (H:Pt.Facts) : E0+2*E1≤ quantity := by
  refine (regular_molecule 312 156 nuclei).le_groundEnergy_iff_states.2 fun ψ ⟨s,c,P,n⟩=>?_
  --> ψ : (Fin 312 → Space) → ℝ;  x✝ : (molecule 312 156 nuclei).IsState ψ;  s : ContDiff ℝ (↑⊤) ψ
  --> c : HasCompactSupport ψ;  P : (molecule 312 156 nuclei).Allowed ψ
  --> n : ∫ (x : Fin 312 → Space), ψ x ^ 2 = 1  ⊢ E0 + 2 * E1 ≤ (molecule 312 156 nuclei).energy ψ
  have T : Test ψ := ⟨s,c⟩
  have Q := fun i (h:i∈range 97)=>H.2.1 i (mem_range.1 h)
  --> Q : ∀ i ∈ range 97, 0 < aa (ty i) ∧ 0 < cc (ty i) ∧ 0 < vv (ty i) ∧ 0 < ZZ i
  have zp (i h) : 0<ze i := div_pos (Q i h).2.2.2 (Q i h).2.1
  have w (i) (h:i∈range 97) : 0≤ cc (ty i)*wt i := mul_nonneg (Q i h).2.1.le (by have := zp i h; unfold wt; /-> i : ℕ;  h : i ∈ range 97;  this : 0 < ze i  ⊢ 0 ≤ if i < 40 then 3 * ze i ^ 5 / (8 * π) else 0 -/ split_ifs <;> positivity)
  obtain ⟨v,hv⟩ : ∃v,v=fun x=>∑i∈range 97,va i x := ⟨_,rfl⟩
  have W : Weight v := by rw [hv]; /-> ⊢ Weight fun x => ∑ i ∈ range 97, va i x -/ fun_prop
  have F (s) := filling_squares (e:= -ee) (f:=orb) s (show 156≤ 312 by omega) P T W (fun i h=>by
    --> s i : ℕ;  h : i ∈ range 97  ⊢ Rapid (orb i)
    have := zp i h
    --> this : 0 < ze i
    have := (Q i h).1
    --> this : 0 < aa (ty i)
    unfold orb ch; fun_prop (disch:=positivity)) w (hv ▸ one H)
  --> F : ∀ (s : ℕ), (↑(spinCount 312 156 s) * -ee - ∑ a ∈ range 97, cc (ty a) * wt a * ∫ (y : Space), orb a y ^ 2) * ∫ (x : Config 312), ψ x ^ 2 ≤ ∑ i with spin 156 i = s, ((∫ (x : Config 312), gradSqOf i ψ x) / 2 + ∫ (x : Config 312), v (x i) * ψ x ^ 2)
  have A := add_spins (F 0) (F 1)
  --> A : ((↑(spinCount 312 156 0) * -ee - ∑ a ∈ range 97, cc (ty a) * wt a * ∫ (y : Space), orb a y ^ 2) * ∫ (x : Config 312), ψ x ^ 2) + (↑(spinCount 312 156 1) * -ee - ∑ a ∈ range 97, cc (ty a) * wt a * ∫ (y : Space), orb a y ^ 2) * ∫ (x : Config 312), ψ x ^ 2 ≤ ∑ i, ((∫ (x : Config 312), gradSqOf i ψ x) / 2 + ∫ (x : Config 312), v (x i) * ψ x ^ 2)
  have B : ∑i∈range 97,cc (ty i)*wt i*∫x,orb i x^2≤ ∑i∈range 97,cc (ty i)*wt i*nb (aa (ty i)) (ze i) (1.5/ze i) :=
    sum_le_sum fun i h=>mul_le_mul_of_nonneg_left (nrm (Q i h).1 (zp i h) (div_pos (by norm_num) (zp i h)) _) (w i h)
  have V := (regular_molecule 312 156 nuclei).weight
  --> V : Weight (molecule 312 156 nuclei).potential
  have I (i:Fin 312) : Integrable fun x:Config 312=>v (x i)*ψ x^2 := by fun_prop
  have J := integrable_finsetSum univ fun i _=>I i
  --> J : Integrable (fun a => ∑ i, v (a i) * ψ a ^ 2) volume
  have C : ∫x,(E0*ψ x^2+∑i,v (x i)*ψ x^2)≤ ∫x,(molecule 312 156 nuclei).potential x*ψ x^2 := by
    refine integral_mono_ae (Integrable.add (by fun_prop) J) (by fun_prop) ?_
    --> ⊢ (fun x => …) ≤ᵐ[volume] fun x => …
    filter_upwards [ae_distinct] with x hx
    --> x : Fin 312 → Space;  hx : ∀ (i j : Fin 312), i ≠ j → x i ≠ x j
    --> ⊢ E0 * ψ x ^ 2 + ∑ i, v (x i) * ψ x ^ 2 ≤ (molecule 312 156 nuclei).potential x * ψ x ^ 2
    rw [←sum_mul,←add_mul]; refine mul_le_mul_of_nonneg_right ?_ (sq_nonneg _)
    --> ⊢ E0 + ∑ i, v (x i) ≤ (molecule 312 156 nuclei).potential x
    have O := (onsager_clouds x (w:=fun _=>ww) (fun _=>H.1) (range 97) ZZ RR (v:=fun i=>vv (ty i)) fun i h=>(Q i h).2.2.1).trans
      (sum_le_sum fun i _=>sum_le_sum fun j h=>softCoulomb_le _ (norm_pos_iff.2 (sub_ne_zero.2 (hx i j (mem_Iio.1 h).ne'))))
    --> O : ∑ i, (∑ a ∈ range 97, ZZ a * softCoulomb (1 / √(ww + vv (ty a))) ‖x i - RR a‖ - 1 / √(2 * π * ww)) - (∑ a ∈ range 97, ∑ b ∈ range 97, ZZ a * softCoulomb (1 / √(vv (ty a) + vv (ty b))) ‖RR a - RR b‖ * ZZ b) / 2 ≤ ∑ i, ∑ i_1 < i, 1 / ‖x i - x i_1‖
    have d (a b) : √(∑k∈range 3,(XX a k-XX b k)^2)=‖RR a-RR b‖ := by simp [EuclideanSpace.norm_eq,Fin.sum_univ_three,sum_range_succ,RR]
    have e (y:Space) : (nuclei.map fun n=>n.1/‖y-n.2‖).sum=∑a∈range 97,ZZ a/‖y-RR a‖ := by rw [nuc,sum_nucleiOf]; /-> ⊢ ∑ a ∈ range 97, (ZZ a, !₂[XX a 0, XX a 1, XX a 2]).1 / ‖y - (ZZ a, !₂[XX a 0, XX a 1, XX a 2]).2‖ = ∑ a ∈ range 97, ZZ a / ‖y - RR a‖ -/ simp only [RR]
    simp only [molecule,coulomb,nrep,e,E0,d,hv,va,mu,sofe,sum_sub_distrib,sum_const,card_univ,Fintype.card_fin,nsmul_eq_mul,Nat.cast_ofNat] at O ⊢
    --> O : ∑ x_1, ∑ a ∈ range 97, ZZ a * softCoulomb (1 / √(ww + vv (ty a))) ‖x x_1 - RR a‖ - 312 * (1 / √(2 * π * ww)) - … ≤ ∑ i, ∑ i_1 < i, 1 / ‖x i - x i_1‖
    --> ⊢ NR - 312 * (1 / √(2 * π * ww)) - (∑ x ∈ range 97, ∑ x_1 ∈ range 97, ZZ x * softCoulomb (1 / √(vv (ty x) + vv (ty x_1))) ‖RR x - RR x_1‖ * ZZ x_1) / 2 + (∑ x_1, ∑ x_2 ∈ range 97, ZZ x_2 * softCoulomb (1 / √(ww + vv (ty x_2))) ‖x x_1 - RR x_2‖ - ∑ x_1, ∑ x_2 ∈ range 97, ZZ x_2 / ‖x x_1 - RR x_2‖) ≤ ∑ x_1, ∑ j < x_1, 1 / ‖x x_1 - x j‖ - ∑ x_1, ∑ a ∈ range 97, ZZ a / ‖x x_1 - RR a‖ + NR
    linarith only [O]
  rw [integral_add (by fun_prop) J,integral_const_mul,n,integral_finsetSum _ fun i _=>I i] at C
  --> C : E0 * 1 + ∑ i, ∫ (a : Config 312), v (a i) * ψ a ^ 2 ≤ …
  rw [energy_eq V T.trial]
  --> ⊢ E0 + 2 * E1 ≤ ∑ i, (∫ (x : Config 312), gradSqOf i ψ x) / (2 * (molecule 312 156 nuclei).mass i) + ∫ (x : Fin 312 → Space), (molecule 312 156 nuclei).potential x * ψ x ^ 2
  have m (i) : (molecule 312 156 nuclei).mass i=1 := rfl
  rw [n,sum_add_distrib,show spinCount 312 156 0=156 from rfl,show spinCount 312 156 1=156 from rfl] at A
  --> A : (↑156 * -ee - …) * 1 + (↑156 * -ee - …) * 1 ≤ ∑ x, (∫ (x_1 : Config 312), gradSqOf x ψ x_1) / 2 + ∑ x, ∫ (x_1 : Config 312), v (x_1 x) * ψ x_1 ^ 2
  simp only [m,mul_one,E1]; push_cast at A
  --> A : (156 * -ee - …) * 1 + (156 * -ee - …) * 1 ≤ …
  --> ⊢ E0 + 2 * (156 * -ee - ∑ i ∈ range 97, cc (ty i) * wt i * nb (aa (ty i)) (ze i) (1.5 / ze i)) ≤ ∑ x, (∫ (x_1 : Config 312), gradSqOf x ψ x_1) / 2 + …
  linarith only [A,B,C]
end
end

-- Module Main
def Main.Facts : Prop :=
  ((Numerics.«EV») < (-(1773.1 : ℝ))) ∧
  ((-(2626.0 : ℝ)) ≤ ((Numerics.«E0» + ((2 : ℝ) * Numerics.«E1»)))) ∧
  (∀ «p» : ℕ, «p» < (281 : ℕ) → (∀ «q» : ℕ, «q» < (281 : ℕ) → (((|(Numerics.«DM» «p» «q»)|) ≤ (100000 : ℝ)) ∧ ((|(Numerics.«KK» «p» «q»)|) ≤ (3 : ℝ))))) ∧
  True
theorem Facts.Up (h : _root_.Facts) : Up.Facts :=
  ⟨h.1, h.2.1, h.2.2.1, trivial⟩
theorem Facts.Pt (h : _root_.Facts) : Pt.Facts := …  -- left out, as it's much like another proof
theorem Facts.Main (h : _root_.Facts) : Main.Facts :=
  ⟨h.2.2.2.2.2.2.2.2.2.2.1, h.2.2.2.2.2.2.2.2.2.2.2.1, h.2.2.2.2.2.2.2.2.2.2.2.2.1, trivial⟩
section
section
open Numerics Finset
lemma tiny (p q r s:ℕ) (a b c:ℝ) (h:|a| ≤ 3e10) (i:|b| ≤ 1e-24) (j:|c| ≤ 3) : TT p q r s (a*b*c) ≤ 1e-12 := by
  have : |a*b*c| ≤ 3e10*1e-24*3 := by rw [abs_mul,abs_mul]; /-> ⊢ |a| * |b| * |c| ≤ 3e10 * 1e-24 * 3 -/ gcongr
  unfold TT; /-> ⊢ (if |a * b * c| * 10000000000 < 1 then 2 * |a * b * c| else a * b * c * GG p q r s) ≤ 1e-12 -/ split_ifs <;> linarith
lemma skk {p q} (h:SK p q=0) : |KK p q| ≤ 1e-24 := by
  unfold SK at h; split_ifs at h; /-> h✝ : |KK p q| < 1e-24;  h : 0 = 0 -/ linarith
lemma euv (H:∀p<281,∀q<281,|DM p q| ≤ 100000 ∧ |KK p q| ≤ 3) : EU 0 ≤ EV := by
  unfold EU EV
  refine add_le_add le_rfl (div_le_div_of_nonneg_right ?_ (by norm_num))
  --> ⊢ ∑ p ∈ range 281, ∑ q ∈ range 281, 4 * Real.pi ^ 2 * ∑ r ∈ range 281, ∑ s ∈ range 281, TT p q r s ((2 * DM p q * DM r s - DM p s * DM q r) * KK p q * KK r s) ≤ ∑ p ∈ range 281, ∑ q ∈ range 281, 4 * Real.pi ^ 2 * if SK p q = 0 then 281 * (281 * 1e-12) else ∑ r ∈ range 281, ∑ s ∈ range 281, if SK r s = 0 then 1e-12 else TT p q r s ((2 * DM p q * DM r s - DM p s * DM q r) * KK p q * KK r s)
  refine sum_le_sum fun p a=>sum_le_sum fun q b=>mul_le_mul_of_nonneg_left ?_ (by positivity)
  --> p : ℕ;  a : p ∈ range 281;  q : ℕ;  b : q ∈ range 281
  --> ⊢ ∑ r ∈ range 281, ∑ s ∈ range 281, TT p q r s ((2 * DM p q * DM r s - DM p s * DM q r) * KK p q * KK r s) ≤ if SK p q = 0 then 281 * (281 * 1e-12) else ∑ r ∈ range 281, ∑ s ∈ range 281, if SK r s = 0 then 1e-12 else TT p q r s ((2 * DM p q * DM r s - DM p s * DM q r) * KK p q * KK r s)
  have G {p q} (a:p∈range 281) (b:q∈range 281) := H p (mem_range.1 a) q (mem_range.1 b)
  --> G : ∀ {p q : ℕ}, p ∈ range 281 → q ∈ range 281 → |DM p q| ≤ 100000 ∧ |KK p q| ≤ 3
  have D {r s} (c:r∈range 281) (d:s∈range 281) : |2*DM p q*DM r s-DM p s*DM q r| ≤ 3e10 := by
    refine (abs_sub _ _).trans ?_
    --> ⊢ |2 * DM p q * DM r s| + |DM p s * DM q r| ≤ 3e10
    simp only [abs_mul]
    --> ⊢ |2| * |DM p q| * |DM r s| + |DM p s| * |DM q r| ≤ 3e10
    grw [(G a b).1,(G c d).1,(G a d).1,(G b c).1]
    --> ⊢ |2| * 100000 * 100000 + 100000 * 100000 ≤ 3e10
    norm_num
  split_ifs with h
  --> h : SK p q = 0  ⊢ … ≤ 281 * (281 * 1e-12)
  · refine (sum_le_sum fun r c=>sum_le_sum fun s d=>tiny p q r s _ _ _ (D c d) (skk h) (G c d).2).trans ?_
    --> ⊢ ∑ i ∈ range 281, ∑ i ∈ range 281, 1e-12 ≤ 281 * (281 * 1e-12)
    norm_num
  --> h : ¬SK p q = 0
  --> ⊢ ∑ r ∈ range 281, ∑ s ∈ range 281, TT p q r s ((2 * DM p q * DM r s - DM p s * DM q r) * KK p q * KK r s) ≤ ∑ r ∈ range 281, ∑ s ∈ range 281, if SK r s = 0 then 1e-12 else TT p q r s ((2 * DM p q * DM r s - DM p s * DM q r) * KK p q * KK r s)
  · refine sum_le_sum fun r c=>sum_le_sum fun s d=>?_
    --> r : ℕ;  c : r ∈ range 281;  s : ℕ;  d : s ∈ range 281
    --> ⊢ TT p q r s ((2 * DM p q * DM r s - DM p s * DM q r) * KK p q * KK r s) ≤ if SK r s = 0 then 1e-12 else TT p q r s ((2 * DM p q * DM r s - DM p s * DM q r) * KK p q * KK r s)
    split_ifs with k
    --> k : SK r s = 0  ⊢ TT p q r s ((2 * DM p q * DM r s - DM p s * DM q r) * KK p q * KK r s) ≤ 1e-12
    · rw [mul_right_comm _ (KK p q)]
      --> ⊢ TT p q r s ((2 * DM p q * DM r s - DM p s * DM q r) * KK r s * KK p q) ≤ 1e-12
      exact (tiny p q r s _ _ _ (D c d) (skk k) (G a b).2).trans (by norm_num)
    --> k : ¬SK r s = 0
    --> ⊢ TT p q r s ((2 * DM p q * DM r s - DM p s * DM q r) * KK p q * KK r s) ≤ TT p q r s ((2 * DM p q * DM r s - DM p s * DM q r) * KK p q * KK r s)
    · exact le_rfl
end
theorem main : Facts → Claim (-2626.0) ∧ ¬Claim (-1773.1) := by
  intro h
  --> h : Facts
  have a := upper h.Up
  --> a : quantity ≤ Numerics.EU 0
  have b := lower h.Pt
  --> b : Numerics.E0 + 2 * Numerics.E1 ≤ quantity
  obtain ⟨c,d,f,-⟩ := h.Main
  --> c : Numerics.EV < -1773.1;  d : -2626.0 ≤ Numerics.E0 + 2 * Numerics.E1
  --> f : ∀ p < 281, ∀ q < 281, |Numerics.DM p q| ≤ 100000 ∧ |Numerics.KK p q| ≤ 3
  have := euv f
  --> this : Numerics.EU 0 ≤ Numerics.EV
  unfold Claim
  --> ⊢ -2626.0 ≤ quantity ∧ ¬-1773.1 ≤ quantity
  constructor
  --> ⊢ -2626.0 ≤ quantity
  · linarith
  --> ⊢ ¬-1773.1 ≤ quantity
  · intro e; /-> e : -1773.1 ≤ quantity  ⊢ False -/ linarith
end
```
